# Be₂Li₃H₂: electron repulsion: bounds proved in Lean

## Problem

I want rigorous lower and upper bounds on the electrons' repulsion energy in the ground state of the cluster Be₂Li₃H₂. That is the mean of 1/rᵢⱼ summed over the pairs of electrons, in hartree. The Hamiltonian is the nonrelativistic Coulomb one, with fixed point nuclei, whose positions the Lean file below gives in bohr. If the lowest level is degenerate, I want the least value over its real wave functions.

## Result

The exact value is between 0.0 and 109.4315.

## The claim in Lean 4

```lean
import Mathlib

open MeasureTheory

abbrev Space := EuclideanSpace ℝ (Fin 3)

/-- `N` quantum particles: their masses, their potential energy, and a condition on their wave function. -/
structure Particles (N : ℕ) where
  mass : Fin N → ℝ
  potential : (Fin N → Space) → ℝ
  Allowed : ((Fin N → Space) → ℝ) → Prop

def Particles.IsState {N : ℕ} (S : Particles N) (ψ : (Fin N → Space) → ℝ) : Prop :=
  ContDiff ℝ (⊤ : ℕ∞) ψ ∧ HasCompactSupport ψ ∧ S.Allowed ψ ∧ ∫ x, ψ x ^ 2 = 1

noncomputable def kinetic {N : ℕ} (mass : Fin N → ℝ) (ψ : (Fin N → Space) → ℝ)
    (x : Fin N → Space) : ℝ :=
  ∑ i, ∑ k, fderiv ℝ ψ x (Pi.single i (EuclideanSpace.single k 1)) ^ 2 / (2 * mass i)

noncomputable def Particles.energy {N : ℕ} (S : Particles N) (ψ : (Fin N → Space) → ℝ) : ℝ :=
  ∫ x, (kinetic S.mass ψ x + S.potential x * ψ x ^ 2)

noncomputable def Particles.groundEnergy {N : ℕ} (S : Particles N) : ℝ :=
  sInf (S.energy '' {ψ | S.IsState ψ})

/-- The Pauli principle for electrons, of which the first `up` have spin up and the rest spin down. -/
def Pauli {N : ℕ} (up : ℕ) (ψ : (Fin N → Space) → ℝ) : Prop :=
  ∀ i j : Fin N, i ≠ j → (i.val < up ↔ j.val < up) → ∀ x, ψ (x ∘ Equiv.swap i j) = -ψ x

/-- The Coulomb energy of electrons at `x`, among nuclei given as (charge, position). -/
noncomputable def coulomb {N : ℕ} (nuclei : List (ℝ × Space)) (x : Fin N → Space) : ℝ :=
  ∑ i, ((∑ j ∈ Finset.Iio i, 1 / ‖x i - x j‖) - (nuclei.map fun n => n.1 / ‖x i - n.2‖).sum)

/-- The Coulomb repulsion of the nuclei, with each pair counted once. -/
noncomputable def nuclearRepulsion : List (ℝ × Space) → ℝ
  | [] => 0
  | n :: rest => (rest.map fun m => n.1 * m.1 / ‖n.2 - m.2‖).sum + nuclearRepulsion rest

/-- `N` electrons, `up` of them with spin up, among fixed nuclei. -/
noncomputable def molecule (N up : ℕ) (nuclei : List (ℝ × Space)) : Particles N where
  mass _ := 1
  potential x := coulomb nuclei x + nuclearRepulsion nuclei
  Allowed := Pauli up

/-- The same particles, with a further condition on their wave function. -/
def Particles.restrict {N : ℕ} (S : Particles N) (P : ((Fin N → Space) → ℝ) → Prop) : Particles N :=
  { S with Allowed := fun ψ => S.Allowed ψ ∧ P ψ }

/-- The same particles, with `V` added to their potential energy. -/
def Particles.perturb {N : ℕ} (S : Particles N) (V : (Fin N → Space) → ℝ) : Particles N :=
  { S with potential := fun x => S.potential x + V x }

/-- The energy levels, by the min-max principle. They are counted from 0, with multiplicity. -/
noncomputable def Particles.level {N : ℕ} (S : Particles N) (k : ℕ) : ℝ :=
  sInf {E | ∃ ψ : Fin (k + 1) → (Fin N → Space) → ℝ, ∀ c : Fin (k + 1) → ℝ, ∑ a, c a ^ 2 = 1 →
    S.IsState (∑ a, c a • ψ a) ∧ S.energy (∑ a, c a • ψ a) ≤ E}

noncomputable def mean {N : ℕ} (f ψ : (Fin N → Space) → ℝ) : ℝ :=
  ∫ x, f x * ψ x ^ 2

/-- The value of `A` in the ground state, or its least value if there are several: the lower limit of
`A ψ` as the energy of `ψ` tends to the lowest. -/
noncomputable def Particles.groundValue {N : ℕ} (S : Particles N) (A : ((Fin N → Space) → ℝ) → ℝ) : ℝ :=
  sSup {a | ∃ ε > 0, ∀ ψ, S.IsState ψ → S.energy ψ ≤ S.groundEnergy + ε → a ≤ A ψ}

/-- The sum of `g` of the distance over the pairs of electrons, with each pair counted once. -/
noncomputable def pairSum {N : ℕ} (g : ℝ → ℝ) (x : Fin N → Space) : ℝ :=
  ∑ i, ∑ j ∈ Finset.Iio i, g ‖x i - x j‖

noncomputable def nuclei : List (ℝ × Space) :=
  [(4, !₂[-1.761, -1.282, -1.934]), (4, !₂[-1.761, -1.282, 1.934]), (3, !₂[2.909, 0.175, 2.345]),
   (3, !₂[-2.876, 2.616, 0]), (3, !₂[2.909, 0.175, -2.345]), (1, !₂[0.135, 1.107, 0]),
   (1, !₂[5.128, 0.256, 0])]

noncomputable def quantity : ℝ :=
  (molecule 19 10 nuclei).groundValue (mean (pairSum fun r => 1 / r))

def Claim (bound : ℝ) : Prop :=
  bound ≤ quantity
```

No numerical facts are assumed, so `Facts` below is just `True`.

## Proof

Comments that start with `-->` or `/->` are Lean's own output: what is new in the first goal and its hypotheses before the next tactic, apart from very long entries. In them, … is a subterm that hasn't changed since that goal or hypothesis was last shown.

```lean
-- Left out here: 868 repetitive declarations (Config, unit, unitOf, …, molecule_potential_comp).
section
open QM Finset
noncomputable section
def WW (y:Space):ℝ := (nuclei.map fun n => n.1/‖y-n.2‖).sum
@[fun_prop] lemma wW : Weight WW := by unfold WW; /-> ⊢ Weight fun y => (List.map (fun n => n.1 / ‖y - n.2‖) nuclei).sum -/ fun_prop
lemma W0 (y) : 0≤WW y := by simp only [WW,nuclei,List.map,List.sum_cons,List.sum_nil]; /-> ⊢ 0 ≤ 4 / ‖y - !₂[-1.761, -1.282, -1.934]‖ + (4 / ‖y - !₂[-1.761, -1.282, 1.934]‖ + (3 / ‖y - !₂[2.909, 0.175, 2.345]‖ + (3 / ‖y - !₂[-2.876, 2.616, 0]‖ + (3 / ‖y - !₂[2.909, 0.175, -2.345]‖ + (1 / ‖y - !₂[0.135, 1.107, 0]‖ + (1 / ‖y - !₂[5.128, 0.256, 0]‖ + 0)))))) -/ positivity
abbrev SS := molecule 19 10 nuclei
lemma reg : Regular SS := regular_molecule _ _ _
lemma pz {N} {f:Config N→ℝ} {x} (h:x∉tsupport f) : f x=0 ∧ ∀ v,pd v f x=0 :=
  ⟨image_eq_zero_of_notMem_tsupport h,fun v=>by simp [pd,fderiv_of_notMem_tsupport ℝ h]⟩
lemma far {N up:ℕ} (n:0<Numerics.qm_perms N up) (z:∀i:Fin N,Numerics.qm_perm N up 0 i=i) (f:Config N→ℝ) (hf:Test f) (i:Fin N)
 (hs:∀x∈tsupport f,∀j,j≠i→‖x j‖<‖x i‖)
 (hp:∀p,spinPerm N up p i=i→∀x,f (x∘spinPerm N up p)=Numerics.qm_perm_sign N up p*f x) :
 (molecule N up nuclei).groundEnergy*∫x,f x^2≤(molecule N up nuclei).energy f := by
  have reg:=regular_molecule N up nuclei
  --> reg : Regular (molecule N up nuclei)
  have h := (reg.le_groundEnergy_iff.1 le_rfl).admits reg.weight ((smoothable_pauli up).admits (trial_antisym up hf.trial) (pauli_antisym up f))
  --> h : (molecule N up nuclei).groundEnergy * ∫ (x : Config N), antisym up f x ^ 2 ≤ (molecule N up nuclei).energy (antisym up f)
  simp only [←form_self,sq] at h ⊢
  --> h : (molecule N up nuclei).groundEnergy * ∫ (x : Config N), antisym up f x * antisym up f x ≤ form (molecule N up nuclei) (antisym up f) (antisym up f)
  --> ⊢ (molecule N up nuclei).groundEnergy * ∫ (x : Config N), f x * f x ≤ form (molecule N up nuclei) f f
  rw [integral_antisym hf.memLp hf.memLp,form_antisym reg.weight (fun _ _=>rfl) (fun _ _=>molecule_potential_comp _ _ _) hf.trial hf.trial] at h
  --> h : (molecule N up nuclei).groundEnergy * (↑(Numerics.qm_perms N up) * ∑ p ∈ range (Numerics.qm_perms N up), Numerics.qm_perm_sign N up p * ∫ (x : Config N), f x * f (x ∘ ⇑(Equiv.symm (spinPerm N up p)))) ≤ ↑(Numerics.qm_perms N up) * ∑ p ∈ range (Numerics.qm_perms N up), Numerics.qm_perm_sign N up p * form (molecule N up nuclei) f fun x => f (x ∘ ⇑(Equiv.symm (spinPerm N up p)))
  generalize Numerics.qm_perms N up=m at h n
  --> m : ℕ;  h : (molecule N up nuclei).groundEnergy * (↑m * ∑ p ∈ range m, …) ≤ ↑m * ∑ p ∈ range m, …
  --> n : 0 < m
  rw [mul_left_comm] at h
  --> h : ↑m * ((molecule N up nuclei).groundEnergy * …) ≤ …
  have h := le_of_mul_le_mul_left h (by exact_mod_cast n)
  --> h : (molecule N up nuclei).groundEnergy * … ≤ …
  rw [mul_sum,←sub_nonpos,←sum_sub_distrib] at h
  --> h : ∑ x ∈ range m, ((molecule N up nuclei).groundEnergy * (Numerics.qm_perm_sign N up x * ∫ (x_1 : Config N), f x_1 * f (x_1 ∘ ⇑(Equiv.symm (spinPerm N up x)))) - Numerics.qm_perm_sign N up x * form (molecule N up nuclei) f fun x_1 => f (x_1 ∘ ⇑(Equiv.symm (spinPerm N up x)))) ≤ 0
  rw [sum_congr rfl (g:=fun p=>if spinPerm N up p i=i then (molecule N up nuclei).groundEnergy*(∫x,f x*f x)-form (molecule N up nuclei) f f else 0)] at h
  --> h : (∑ p ∈ range m, if (spinPerm N up p) i = i then ((molecule N up nuclei).groundEnergy * ∫ (x : Config N), f x * f x) - form (molecule N up nuclei) f f else 0) ≤ 0
  · by_contra c
    --> c : ¬(molecule N up nuclei).groundEnergy * ∫ (x : Config N), f x * f x ≤ form (molecule N up nuclei) f f
    --> ⊢ False
    refine h.not_gt (sum_pos' (fun p _=>by split_ifs <;> linarith) ⟨0,mem_range.2 n,?_⟩)
    --> ⊢ 0 < if (spinPerm N up 0) i = i then ((molecule N up nuclei).groundEnergy * ∫ (x : Config N), f x * f x) - form (molecule N up nuclei) f f else 0
    rw [if_pos (Fin.ext (by rw [spinPerm_val,z]))]; /-> ⊢ 0 < ((molecule N up nuclei).groundEnergy * ∫ (x : Config N), f x * f x) - form (molecule N up nuclei) f f -/ linarith
  --> ⊢ ∀ x ∈ range m, ((molecule N up nuclei).groundEnergy * (Numerics.qm_perm_sign N up x * ∫ (x_1 : Config N), f x_1 * f (x_1 ∘ ⇑(Equiv.symm (spinPerm N up x)))) - Numerics.qm_perm_sign N up x * form (molecule N up nuclei) f fun x_1 => f (x_1 ∘ ⇑(Equiv.symm (spinPerm N up x)))) = if (spinPerm N up x) i = i then ((molecule N up nuclei).groundEnergy * ∫ (x : Config N), f x * f x) - form (molecule N up nuclei) f f else 0
  intro p _
  --> p : ℕ;  a✝ : p ∈ range m
  --> ⊢ ((molecule N up nuclei).groundEnergy * (Numerics.qm_perm_sign N up p * ∫ (x : Config N), f x * f (x ∘ ⇑(Equiv.symm (spinPerm N up p)))) - Numerics.qm_perm_sign N up p * form (molecule N up nuclei) f fun x => f (x ∘ ⇑(Equiv.symm (spinPerm N up p)))) = if (spinPerm N up p) i = i then … else 0
  have q:=hp p
  --> q : (spinPerm N up p) i = i → ∀ (x : Fin N → Space), f (x ∘ ⇑(spinPerm N up p)) = Numerics.qm_perm_sign N up p * f x
  generalize spinPerm N up p=σ at q ⊢
  --> σ : Equiv.Perm (Fin N)
  --> q : σ i = i → ∀ (x : Fin N → Space), f (x ∘ ⇑σ) = Numerics.qm_perm_sign N up p * f x
  --> ⊢ ((molecule N up nuclei).groundEnergy * (Numerics.qm_perm_sign N up p * ∫ (x : Config N), f x * f (x ∘ ⇑(Equiv.symm σ))) - Numerics.qm_perm_sign N up p * form (molecule N up nuclei) f fun x => f (x ∘ ⇑(Equiv.symm σ))) = if σ i = i then … else 0
  generalize Numerics.qm_perm_sign N up p=s at q ⊢
  --> s : ℝ;  q : σ i = i → ∀ (x : Fin N → Space), f (x ∘ ⇑σ) = s * f x
  --> ⊢ ((molecule N up nuclei).groundEnergy * (s * …) - s * …) = …
  split_ifs with e
  --> e : σ i = i
  --> ⊢ ((molecule N up nuclei).groundEnergy * (s * ∫ (x : Config N), f x * f (x ∘ ⇑(Equiv.symm σ))) - s * form (molecule N up nuclei) f fun x => f (x ∘ ⇑(Equiv.symm σ))) = ((molecule N up nuclei).groundEnergy * ∫ (x : Config N), f x * f x) - form (molecule N up nuclei) f f
  · have k (x):s*f (x∘σ.symm)=f x := by rw [←q e]; /-> ⊢ f ((x ∘ ⇑(Equiv.symm σ)) ∘ ⇑σ) = f x -/ simp [Function.comp_def]
    have d (v x):s*pd v (fun x=>f (x∘σ.symm)) x=pd v f x := by rw [←pd_const_mul]; /-> ⊢ pd v (fun y => s * f (y ∘ ⇑(Equiv.symm σ))) x = pd v f x -/ simp only [k]
    refine congrArg₂ (fun a b:ℝ=>a-b) ?_ ?_
    --> ⊢ … = (molecule N up nuclei).groundEnergy * ∫ (x : Config N), f x * f x
    · congr 1; /-> ⊢ s * ∫ (x : Config N), f x * f (x ∘ ⇑(Equiv.symm σ)) = ∫ (x : Config N), f x * f x -/ simp only [←integral_const_mul,mul_left_comm s,k]
    --> ⊢ (s * form (molecule N up nuclei) f fun x => f (x ∘ ⇑(Equiv.symm σ))) = form (molecule N up nuclei) f f
    · simp only [form,←integral_const_mul,mul_add,mul_sum,←mul_div_assoc,mul_left_comm s,k,d]
  --> e : ¬σ i = i
  --> ⊢ ((molecule N up nuclei).groundEnergy * (s * ∫ (x : Config N), f x * f (x ∘ ⇑(Equiv.symm σ))) - s * form (molecule N up nuclei) f fun x => f (x ∘ ⇑(Equiv.symm σ))) = 0
  · have k (x):(f x=0 ∧ ∀v,pd v f x=0) ∨ (f (x∘σ.symm)=0 ∧ ∀v,pd v f (x∘σ.symm)=0) := by
      refine Or.imp pz pz (not_and_or.1 fun ⟨a,b⟩=>?_)
      --> x✝ : x ∈ tsupport f ∧ x ∘ ⇑(Equiv.symm σ) ∈ tsupport f;  a : x ∈ tsupport f
      --> b : x ∘ ⇑(Equiv.symm σ) ∈ tsupport f  ⊢ False
      have u:=hs _ a (σ.symm i) (fun z=>e (σ.symm_apply_eq.1 z).symm)
      --> u : ‖x ((Equiv.symm σ) i)‖ < ‖x i‖
      have v:=hs _ b (σ i) e
      --> v : ‖(x ∘ ⇑(Equiv.symm σ)) (σ i)‖ < ‖(x ∘ ⇑(Equiv.symm σ)) i‖
      simp at v; /-> v : ‖x i‖ < ‖x ((Equiv.symm σ) i)‖ -/ linarith
    have d (j k x):=pd_relabel (ψ:=f) σ.symm (σ j) k x
    --> d : ∀ (j : Fin N) (k : Fin 3) (x : Config N), pd (unitOf ((Equiv.symm σ) (σ j)) k) (fun x => f (x ∘ ⇑(Equiv.symm σ))) x = pd (unitOf (σ j) k) f (x ∘ ⇑(Equiv.symm σ))
    simp only [Equiv.symm_apply_apply] at d
    --> d : ∀ (j : Fin N) (k : Fin 3) (x : Config N), pd (unitOf j k) (fun x => f (x ∘ ⇑(Equiv.symm σ))) x = …
    rw [form,integral_eq_zero_of_ae,integral_eq_zero_of_ae]
    --> ⊢ (molecule N up nuclei).groundEnergy * (s * 0) - s * 0 = 0
    · simp
    --> ⊢ (fun x => ∑ i, ∑ k, pd (unitOf i k) f x * pd (unitOf i k) (fun x => f (x ∘ ⇑(Equiv.symm σ))) x / (2 * (molecule N up nuclei).mass i) + (molecule N up nuclei).potential x * (f x * f (x ∘ ⇑(Equiv.symm σ)))) =ᵐ[volume] 0
    all_goals filter_upwards with x; rcases k x with a|a <;> simp [d,a.1,a.2]
def PP (i:Fin 19) (x:Config 19):ℝ := ∑a,((∑b∈Iio a,if i≠a ∧ i≠b then 1/‖x a-x b‖ else 0)-if i≠a then WW (x a) else 0)+nuclearRepulsion nuclei
@[fun_prop] lemma wP (i):Weight (PP i) := by exact Weight.add (Weight.sum _ fun a _=>Weight.sub (Weight.sum _ fun b _=>Weight.ite (by fun_prop) (.const 0)) (Weight.ite (by fun_prop) (.const 0))) (.const _)
def DD (f:Config 19→ℝ) (i:Fin 19) (x:Config 19) := (∑j,gradSqOf j f x)/2-gradSqOf i f x/2+PP i x*f x^2
lemma iD {f:Config 19→ℝ} (h:Test f) (i):Integrable (DD f i) := by exact (((integrable_finsetSum _ fun j _=>(h.gradSqOf j).integrable).div_const 2).sub ((h.gradSqOf i).integrable.div_const 2)).add ((wP i).mul_rapid (h.pow 2).rapid).integrable
lemma pot (i x) (e:ℝ) (he:0≤e) (h:∀j,j≠i→1/‖x i-x j‖≤e):SS.potential x≤PP i x+361*e := by
  have k (a:Fin 19):(∑b∈Iio a,1/‖x a-x b‖)-WW (x a)≤((∑b∈Iio a,if i≠a ∧ i≠b then 1/‖x a-x b‖ else 0)-if i≠a then WW (x a) else 0)+19*e := by
    have u:∑b∈Iio a,1/‖x a-x b‖≤∑b∈Iio a,((if i≠a ∧ i≠b then 1/‖x a-x b‖ else 0)+e) := sum_le_sum fun b hb=>by
      --> b : Fin 19;  hb : b ∈ Iio a  ⊢ 1 / ‖x a - x b‖ ≤ (if i ≠ a ∧ i ≠ b then 1 / ‖x a - x b‖ else 0) + e
      have := (mem_Iio.1 hb).ne
      --> this : b ≠ a
      have := h b
      --> this : b ≠ i → 1 / ‖x i - x b‖ ≤ e
      have := h a
      --> this : a ≠ i → 1 / ‖x i - x a‖ ≤ e
      rw [norm_sub_rev] at this
      --> this : a ≠ i → 1 / ‖x a - x i‖ ≤ e
      clear h hb
      by_cases u:i=a
      --> u : i = a
      · subst u; /-> this✝ : b ≠ i;  this : i ≠ i → 1 / ‖x i - x i‖ ≤ e  ⊢ 1 / ‖x i - x b‖ ≤ (if i ≠ i ∧ i ≠ b then 1 / ‖x i - x b‖ else 0) + e -/ simp_all
      --> u : ¬i = a
      by_cases v:i=b
      --> v : i = b
      · rw [if_neg (fun z=>z.2 v),zero_add,←v]; /-> ⊢ 1 / ‖x a - x i‖ ≤ e -/ exact this (Ne.symm u)
      --> v : ¬i = b
      simp [u,v,he]
    rw [sum_add_distrib,sum_const,Fin.card_Iio,nsmul_eq_mul] at u
    --> u : ∑ b < a, 1 / ‖x a - x b‖ ≤ (∑ x_1 < a, if i ≠ a ∧ i ≠ x_1 then 1 / ‖x a - x x_1‖ else 0) + ↑↑a * e
    have : (a.val:ℝ)≤19 := by exact_mod_cast a.2.le
    have := W0 (x a)
    --> this : 0 ≤ WW (x a)
    split_ifs <;> nlinarith
  have:=sum_le_sum (s:=univ) fun a _=>k a
  --> this : ∑ i, (∑ b < i, 1 / ‖x i - x b‖ - WW (x i)) ≤ ∑ i_1, (((∑ b < i_1, if i ≠ i_1 ∧ i ≠ b then 1 / ‖x i_1 - x b‖ else 0) - if i ≠ i_1 then WW (x i_1) else 0) + 19 * e)
  rw [sum_add_distrib,sum_const,card_fin,nsmul_eq_mul] at this
  --> this : … ≤ ∑ x_1, ((∑ b < x_1, if i ≠ x_1 ∧ i ≠ b then 1 / ‖x x_1 - x b‖ else 0) - if i ≠ x_1 then WW (x x_1) else 0) + ↑19 * (19 * e)
  change ∑a,((∑b∈Iio a,1/‖x a-x b‖)-WW (x a))+nuclearRepulsion nuclei≤_
  --> ⊢ ∑ a, (∑ b < a, 1 / ‖x a - x b‖ - WW (x a)) + nuclearRepulsion nuclei ≤ PP i x + 361 * e
  unfold PP; push_cast at this; /-> this : … ≤ … + 19 * (19 * e)  ⊢ … ≤ ∑ a, ((∑ b < a, if i ≠ a ∧ i ≠ b then 1 / ‖x a - x b‖ else 0) - if i ≠ a then WW (x a) else 0) + nuclearRepulsion nuclei + 361 * e -/ linarith
lemma ion1 {f} (h:SS.IsState f) (i) (s:ℝ) (hs:1≤ s):SS.groundEnergy≤(∫x,DD f i x)+s⁻¹*∫x,(gradSqOf i f x/2+361*f x^2) := by
  have hf:Test f:=⟨h.1,h.2.1⟩
  obtain ⟨M,M0,hM⟩:=hf.compact.isBounded.exists_pos_norm_le
  --> M : ℝ;  M0 : M > 0;  hM : ∀ x ∈ tsupport f, ‖x‖ ≤ M
  obtain ⟨c,hc⟩:=exists_norm_eq Space (show 0≤M+1 by linarith)
  --> c : Space;  hc : ‖c‖ = M + 1
  let t:=(M+s)⁻¹
  have t0:0<t:=by positivity
  have t1:t*(M+s)=1:=inv_mul_cancel₀ (by positivity)
  have t2:t≤ s⁻¹:=inv_anti₀ (by linarith) (by linarith)
  have t3:t^2≤ s⁻¹:=by nlinarith [inv_le_one_of_one_le₀ hs]
  obtain ⟨L,hL⟩:∃L:Config 19≃L[ℝ]Config 19,∀x j,L x j=(if j=i then t else 1)•x j :=
    ⟨(LinearEquiv.piCongrRight fun j=>LinearEquiv.smulOfNeZero ℝ Space (if j=i then t else 1) (by split_ifs <;> positivity)).toContinuousLinearEquiv,fun _ _=>rfl⟩
  let C:Config 19:=Pi.single i c
  let H:=L.toHomeomorph.trans (Homeomorph.addRight C)
  let g:=fun x=>f (L x+C)
  have hg:Test g:=⟨h.1.comp (L.contDiff.add contDiff_const),hf.compact.comp_homeomorph H⟩
  have sp (x) (hx:x∈tsupport g) (j) (hj:j≠i):‖x j‖+s≤‖x i‖ := by
    have a:‖L x+C‖≤M:=hM _ (tsupport_comp_subset_preimage f H.continuous hx)
    have u:=(norm_le_pi_norm _ j).trans a
    --> u : ‖(L x + C) j‖ ≤ M
    have v:=(norm_le_pi_norm _ i).trans a
    --> v : ‖(L x + C) i‖ ≤ M
    simp [hL,C,hj] at u v
    --> u : ‖x j‖ ≤ M;  v : ‖t • x i + c‖ ≤ M
    have w:=norm_sub_le (t•x i+c) (t•x i)
    --> w : ‖t • x i + c - t • x i‖ ≤ ‖t • x i + c‖ + ‖t • x i‖
    rw [add_sub_cancel_left,norm_smul,Real.norm_of_nonneg t0.le] at w
    --> w : ‖c‖ ≤ ‖t • x i + c‖ + t * ‖x i‖
    have:M+s≤‖x i‖:=le_of_mul_le_mul_left (by linarith) t0
    linarith
  have F:=far (up:=10) (by decide +kernel) (by decide +kernel) g hg i (fun x a j b=>by linarith [sp x a j b]) (fun p e x=>by
    --> p : ℕ;  e : (spinPerm 19 10 p) i = i;  x : Fin 19 → Space
    --> ⊢ g (x ∘ ⇑(spinPerm 19 10 p)) = Numerics.qm_perm_sign 19 10 p * g x
    simp only [g]
    --> ⊢ f (L (x ∘ ⇑(spinPerm 19 10 p)) + C) = Numerics.qm_perm_sign 19 10 p * f (L x + C)
    rw [←pauli_spinPerm h.2.2.1]; refine congrArg f ?_; funext j
    --> j : Fin 19  ⊢ (L (x ∘ ⇑(spinPerm 19 10 p)) + C) j = ((L x + C) ∘ ⇑(spinPerm 19 10 p)) j
    have:spinPerm 19 10 p j=i↔j=i:=(Equiv.injective _).eq_iff' e
    simp [hL,C,Pi.single_apply,this])
  --> F : (molecule 19 10 nuclei).groundEnergy * ∫ (x : Config 19), g x ^ 2 ≤ (molecule 19 10 nuclei).energy g
  obtain ⟨J,J0,hJ⟩:∃J:ℝ,0<J ∧ ∀G:Config 19→ℝ,∫x,G (L x+C)=J*∫x,G x := by
    haveI hv:(volume:Measure (Config 19)).IsAddHaarMeasure:=Measure.pi.isAddHaarMeasure _
    haveI hw:(Measure.map L volume).IsAddHaarMeasure:=L.isAddHaarMeasure_map volume
    haveI:=hw.toIsFiniteMeasureOnCompacts
    --> this : IsFiniteMeasureOnCompacts (Measure.map (⇑L) volume)
    refine ⟨(Measure.map L volume).addHaarScalarFactor volume,by exact_mod_cast Measure.addHaarScalarFactor_pos_of_isAddHaarMeasure _ _,fun G=>?_⟩
    --> G : Config 19 → ℝ
    --> ⊢ ∫ (x : Config 19), G (L x + C) = ↑((Measure.map (⇑L) volume).addHaarScalarFactor volume) * ∫ (x : Config 19), G x
    have a:∫x,G (x+C) ∂(Measure.map L volume)=∫x,G (L x+C):=L.toHomeomorph.measurableEmbedding.integral_map _
    rw [←a]
    --> ⊢ ∫ (x : Config 19), G (x + C) ∂Measure.map (⇑L) volume = …
    conv_lhs => rw [Measure.isAddLeftInvariant_eq_smul (Measure.map L volume) volume]
    --> ⊢ ∫ (x : Config 19), G (x + C) ∂… volume • volume = ↑((Measure.map (⇑L) volume).addHaarScalarFactor volume) * ∫ (x : Config 19), G x
    rw [integral_smul_nnreal_measure,integral_add_right_eq_self]; /-> ⊢ … • ∫ (x : Config 19), G x ∂volume = … -/ rfl
  have gr (j x):gradSqOf j g x=gradSqOf j f (L x+C)+if j=i then (t^2-1)*gradSqOf j f (L x+C) else 0 := by
    have this (k):L (unitOf j k)=(if j=i then t else 1)•unitOf j k:=by
      funext a; rw [hL,Pi.smul_apply]; /-> a : Fin 19  ⊢ (if a = i then t else 1) • unitOf j k a = (if j = i then t else 1) • unitOf j k a -/ by_cases e:a=j <;> simp [unitOf,e]
    simp only [gradSqOf,g,pd_affine,this]
    --> ⊢ ∑ x_1, pd ((if j = i then t else 1) • unitOf j x_1) f (L x + C) ^ 2 = ∑ k, pd (unitOf j k) f (L x + C) ^ 2 + if j = i then (t ^ 2 - 1) * ∑ k, pd (unitOf j k) f (L x + C) ^ 2 else 0
    simp only [pd,map_smul,smul_eq_mul,Fin.sum_univ_three]; split_ifs <;> ring
  have pp (x):PP i (L x+C)=PP i x:=by
    have this (a) (h:i≠a):(L x+C) a=x a:=by simp [hL,C,h.symm]
    unfold PP; rw [add_left_inj]; refine sum_congr rfl fun a _=>?_
    --> a : Fin 19;  x✝ : a ∈ univ
    --> ⊢ ((∑ b < a, if i ≠ a ∧ i ≠ b then 1 / ‖(L x + C) a - (L x + C) b‖ else 0) - if i ≠ a then WW ((L x + C) a) else 0) = (∑ b < a, if i ≠ a ∧ i ≠ b then 1 / ‖x a - x b‖ else 0) - if i ≠ a then WW (x a) else 0
    refine congrArg₂ (fun a b:ℝ=>a-b) ?_ ?_
    --> ⊢ … = ∑ b < a, …
    · exact sum_congr rfl fun b _=>ite_congr rfl (fun h=>by rw [this a h.1,this b h.2]) fun _=>rfl
    --> ⊢ (if i ≠ a then WW ((L x + C) a) else 0) = if i ≠ a then WW (x a) else 0
    · exact ite_congr rfl (fun h=>by rw [this a h]) fun _=>rfl
  let G:=fun x=>DD f i x+s⁻¹*(gradSqOf i f x/2+361*f x^2)
  have K:SS.energy g≤∫x,G (L x+C):=by
    have w:=reg.weight
    --> w : Weight SS.potential
    refine integral_mono (by fun_prop) ?_ fun x=>?_
    --> ⊢ Integrable (fun x => G (L x + C)) volume
    · have a (j):Integrable fun x=>gradSqOf j f (L x+C):=((hf.gradSqOf j).continuous.comp H.continuous).integrable_of_hasCompactSupport ((hf.gradSqOf j).compact.comp_homeomorph H)
      have b:Integrable fun x=>PP i x*g x^2:=by clear_value g; fun_prop
      simp only [G,DD,pp]
      --> ⊢ Integrable (fun x => (∑ j, gradSqOf j f (L x + C)) / 2 - gradSqOf i f (L x + C) / 2 + PP i x * f (L x + C) ^ 2 + s⁻¹ * (gradSqOf i f (L x + C) / 2 + 361 * f (L x + C) ^ 2)) volume
      exact ((((integrable_finsetSum _ fun j _=>a j).div_const 2).sub ((a i).div_const 2)).add b).add ((((a i).div_const 2).add ((hg.pow 2).integrable.const_mul _)).const_mul _)
    --> x : Fin 19 → Space  ⊢ kinetic SS.mass g x + SS.potential x * g x ^ 2 ≤ G (L x + C)
    have a:SS.potential x*g x^2≤(PP i x+361*s⁻¹)*g x^2:=by
      by_cases z:x∈tsupport g
      --> z : x ∈ tsupport g
      · refine mul_le_mul_of_nonneg_right (pot _ _ _ (by positivity) fun j e=>?_) (sq_nonneg _)
        --> j : Fin 19;  e : j ≠ i  ⊢ 1 / ‖x i - x j‖ ≤ s⁻¹
        rw [one_div]; /-> ⊢ ‖x i - x j‖⁻¹ ≤ s⁻¹ -/ exact inv_anti₀ (by linarith) (by linarith [sp x z j e,norm_sub_norm_le (x i) (x j)])
      --> z : x ∉ tsupport g
      · simp [(pz z).1]
    have b:=mul_le_mul_of_nonneg_right t3 (show 0≤gradSqOf i f (L x+C) by unfold gradSqOf; /-> ⊢ 0 ≤ ∑ k, pd (unitOf i k) f (L x + C) ^ 2 -/ positivity)
    --> b : t ^ 2 * gradSqOf i f (L x + C) ≤ s⁻¹ * gradSqOf i f (L x + C)
    simp only [kinetic_eq,show ∀j,SS.mass j=1 from fun _=>rfl,←sum_div,gr,sum_add_distrib,sum_ite_eq',mem_univ,if_true,G,DD,pp]
    --> ⊢ (∑ x_1, gradSqOf x_1 f (L x + C) + (t ^ 2 - 1) * gradSqOf i f (L x + C)) / (2 * 1) + SS.potential x * g x ^ 2 ≤ (∑ x_1, gradSqOf x_1 f (L x + C)) / 2 - gradSqOf i f (L x + C) / 2 + PP i x * f (L x + C) ^ 2 + s⁻¹ * (gradSqOf i f (L x + C) / 2 + 361 * f (L x + C) ^ 2)
    simp only [g] at a ⊢; /-> a : SS.potential x * f (L x + C) ^ 2 ≤ (PP i x + 361 * s⁻¹) * f (L x + C) ^ 2  ⊢ … + SS.potential x * f (L x + C) ^ 2 ≤ … -/ linarith
  have Z:=F.trans K
  --> Z : (molecule 19 10 nuclei).groundEnergy * ∫ (x : Config 19), g x ^ 2 ≤ ∫ (x : Config 19), G (L x + C)
  rw [hJ G,show (∫x,g x^2)=_ from hJ fun x=>f x^2,h.2.2.2] at Z
  --> Z : (molecule 19 10 nuclei).groundEnergy * (J * 1) ≤ J * ∫ (x : Config 19), G x
  rw [←integral_const_mul,←integral_add (iD hf i) (by fun_prop)]
  --> ⊢ SS.groundEnergy ≤ ∫ (a : Config 19), DD f i a + s⁻¹ * (gradSqOf i f a / 2 + 361 * f a ^ 2)
  exact le_of_mul_le_mul_left (by linarith) J0
lemma ion {f} (h:SS.IsState f) (i):SS.groundEnergy≤∫x,DD f i x := by
  simpa using ge_of_tendsto (((tendsto_inv_atTop_zero (𝕜:=ℝ)).mul_const _).const_add _) (Filter.eventually_atTop.2 ⟨1,ion1 h i⟩)
lemma sP (x):∑i,PP i x=19*SS.potential x-2*pairSum (fun r=>1/r) x+∑i,WW (x i) := by
  have c:∀a b:Fin 19,b<a→#{i|i≠a ∧ i≠b}=17:=by decide +kernel
  have d:∀a:Fin 19,#{i|i≠a}=18:=by decide +kernel
  have k (a:Fin 19):∑i,∑b∈Iio a,(if i≠a ∧ i≠b then 1/‖x a-x b‖ else 0)=17*∑b∈Iio a,1/‖x a-x b‖:=by
    rw [sum_comm,mul_sum]; refine sum_congr rfl fun b h=>?_
    --> b : Fin 19;  h : b ∈ Iio a
    --> ⊢ (∑ x_1, if x_1 ≠ a ∧ x_1 ≠ b then 1 / ‖x a - x b‖ else 0) = 17 * (1 / ‖x a - x b‖)
    rw [←sum_filter,sum_const,c a b (mem_Iio.1 h)]; /-> ⊢ 17 • (1 / ‖x a - x b‖) = 17 * (1 / ‖x a - x b‖) -/ simp
  rw [show SS.potential x=∑a,((∑b∈Iio a,1/‖x a-x b‖)-WW (x a))+nuclearRepulsion nuclei from rfl]
  --> ⊢ ∑ i, PP i x = 19 * (∑ a, (∑ b < a, 1 / ‖x a - x b‖ - WW (x a)) + nuclearRepulsion nuclei) - 2 * pairSum (fun r => 1 / r) x + ∑ i, WW (x i)
  unfold PP pairSum
  --> ⊢ ∑ i, (∑ a, ((∑ b < a, if i ≠ a ∧ i ≠ b then 1 / ‖x a - x b‖ else 0) - if i ≠ a then WW (x a) else 0) + nuclearRepulsion nuclei) = … - 2 * ∑ i, ∑ j < i, (fun r => 1 / r) ‖x i - x j‖ + ∑ i, WW (x i)
  rw [sum_add_distrib,sum_comm]
  --> ⊢ ∑ y, ∑ x_1, ((∑ b < y, if x_1 ≠ y ∧ x_1 ≠ b then 1 / ‖x y - x b‖ else 0) - if x_1 ≠ y then WW (x y) else 0) + ∑ x, nuclearRepulsion nuclei = …
  simp only [sum_sub_distrib,k]
  --> ⊢ (∑ x_1, 17 * ∑ b < x_1, 1 / ‖x x_1 - x b‖ - ∑ x_1, ∑ x_2, if x_2 ≠ x_1 then WW (x x_1) else 0) + ∑ x, nuclearRepulsion nuclei = 19 * (∑ x_1, ∑ b < x_1, 1 / ‖x x_1 - x b‖ - ∑ x_1, WW (x x_1) + nuclearRepulsion nuclei) - 2 * ∑ x_1, ∑ b < x_1, 1 / ‖x x_1 - x b‖ + ∑ x_1, WW (x x_1)
  simp only [←sum_filter,sum_const,d,nsmul_eq_mul,←mul_sum,card_fin]; push_cast; /-> ⊢ 17 * ∑ i, ∑ b < i, 1 / ‖x i - x b‖ - 18 * ∑ i, WW (x i) + 19 * nuclearRepulsion nuclei = 19 * (∑ i, ∑ b < i, 1 / ‖x i - x b‖ - ∑ i, WW (x i) + nuclearRepulsion nuclei) - 2 * ∑ i, ∑ b < i, 1 / ‖x i - x b‖ + ∑ i, WW (x i) -/ ring
lemma fin {f} (h:SS.IsState f) (e:ℝ) (o:∀u,Test u→e*∫y,u y^2≤form₁ (fun y=> -WW y) u u):2*mean (pairSum fun r=>1/r) f≤19*(SS.energy f-SS.groundEnergy-e) := by
  have hf:Test f:=⟨h.1,h.2.1⟩
  have a:=sum_le_sum (s:=univ) fun i _=>add_le_add (ion h i) (lift₁ (t:=(∅:Finset ℕ)) (M:=0) (f:=0) (e:=e) hf i wW.neg (by simp) (by simpa using o))
  --> a : ∑ i, (SS.groundEnergy + e * ∫ (x : Config 19), f x ^ 2) ≤ ∑ i, ((∫ (x : Config 19), DD f i x) + (((∫ (x : Config 19), gradSqOf i f x) / 2 + ∫ (x : Config 19), -WW (x i) * f x ^ 2) + ∑ a ∈ ∅, ∑ b ∈ ∅, 0 a b * rdm₁ f i (0 a) (0 b)))
  have w:=reg.weight
  --> w : Weight SS.potential
  have v:Weight (pairSum (N:=19) fun r=>1/r):=by unfold pairSum; /-> ⊢ Weight fun x => ∑ i, ∑ j < i, (fun r => 1 / r) ‖x i - x j‖ -/ fun_prop
  have d:=iD hf
  --> d : ∀ (i : Fin 19), Integrable (DD f i) volume
  have b:∫x,((∑i,(DD f i x+(gradSqOf i f x/2+ -WW (x i)*f x^2)))+2*(pairSum (fun r=>1/r) x*f x^2))=19*SS.energy f:=by
    rw [Particles.energy,←integral_const_mul]; congr 1; funext x
    --> x : Config 19  ⊢ … = 19 * (kinetic SS.mass f x + SS.potential x * f x ^ 2)
    simp only [DD,kinetic_eq,show ∀j,SS.mass j=1 from fun _=>rfl,sum_add_distrib,sum_sub_distrib,←sum_div,←sum_mul,sP,sum_neg_distrib,sum_const,card_fin,nsmul_eq_mul]; push_cast; /-> ⊢ (19 * ∑ j, gradSqOf j f x) / 2 - (∑ j, gradSqOf j f x) / 2 + (19 * SS.potential x - 2 * pairSum (fun r => 1 / r) x + ∑ i, WW (x i)) * f x ^ 2 + ((∑ j, gradSqOf j f x) / 2 + (-∑ i, WW (x i)) * f x ^ 2) + … = 19 * ((∑ j, gradSqOf j f x) / (2 * 1) + SS.potential x * f x ^ 2) -/ ring
  simp (disch:=fun_prop) only [integral_add,integral_finsetSum,integral_div,integral_const_mul] at b
  --> b : ∑ x, ((∫ (a : Config 19), DD f x a) + ((∫ (a : Config 19), gradSqOf x f a) / 2 + ∫ (a : Config 19), -WW (a x) * f a ^ 2)) + 2 * ∫ (a : Config 19), pairSum (fun r => 1 / r) a * f a ^ 2 = 19 * SS.energy f
  simp only [h.2.2.2,sum_empty,card_empty,zero_smul,mul_zero,add_zero,sum_const,card_fin,nsmul_eq_mul] at a
  --> a : ↑19 * (SS.groundEnergy + e * 1) ≤ ∑ x, ((∫ (x_1 : Config 19), DD f x x_1) + ((∫ (x_1 : Config 19), gradSqOf x f x_1) / 2 + ∫ (x_1 : Config 19), -WW (x_1 x) * f x_1 ^ 2))
  unfold mean; push_cast at a; /-> a : 19 * (SS.groundEnergy + e * 1) ≤ …  ⊢ 2 * ∫ (x : Fin 19 → Space), pairSum (fun r => 1 / r) x * f x ^ 2 ≤ 19 * (SS.energy f - SS.groundEnergy - e) -/ linarith
end
end

-- Module Main
section
open QM Finset
noncomputable section
set_option maxHeartbeats 2000000
def vv (Z b e c r:ℝ) := 2*Z/r-(3*b+4*e*r+6*c*r^3+(Z-b*r-e*r^2-c*r^4)^2)
def ww (X:Space) (R:ℝ) (x:Space):ℝ := if ‖x-X‖<R then 1 else 0
@[fun_prop] lemma sw (X R):Slow (ww X R):=.of_bounded (Measurable.ite (measurableSet_lt (by fun_prop) (by fun_prop)) (by fun_prop) (by fun_prop)) 1 fun x=>by unfold ww; /-> ⊢ |if ‖x - X‖ < R then 1 else 0| ≤ 1 -/ split_ifs <;> simp
lemma wv (X R Z b e c):Weight fun x=>ww X R x*vv Z b e c ‖x-X‖:=Weight.slow_mul (by unfold vv; fun_prop) (sw X R)
lemma bal {u} (hu:Test u) (X) (R Z b e c:ℝ) (h:Z-b*R-e*R^2-c*R^4=0):∫x,ww X R x*vv Z b e c ‖x-X‖*u x^2≤∫x,ww X R x*gradSq u x:=by
  let p:=fun r:ℝ=>Z-b*r-e*r^2-c*r^4
  refine barta_radial (g:=fun r=>p (min r R)) (g':=fun r=>(if r<R then 1 else 0)*(-b-2*e*r-4*c*r^3)) hu X (Set.countable_singleton R) (by fun_prop) ?_ (by simp only [p]; fun_prop) (Weight.slow_mul (by fun_prop) (sw X R)) (sw X R).weight (wv ..) ?_
  --> ⊢ ∀ r > 0, r ∉ {R} → HasDerivAt (fun r => p (min r R)) ((if r < R then 1 else 0) * (-b - 2 * e * r - 4 * c * r ^ 3)) r
  · intro r _ n
    --> r : ℝ;  a✝ : r > 0;  n : r ∉ {R}
    rcases lt_or_gt_of_ne (show r≠R from n) with l|l
    --> l : r < R
    · have:HasDerivAt p _ r:=((((hasDerivAt_id r).const_mul b).const_sub Z).sub ((hasDerivAt_pow 2 r).const_mul e)).sub ((hasDerivAt_pow 4 r).const_mul c)
      --> this : HasDerivAt p (-(b * 1) - e * (↑2 * r ^ (2 - 1)) - c * (↑4 * r ^ (4 - 1))) r
      refine (this.congr_deriv (by simp [l]; ring)).congr_of_eventuallyEq ?_
      --> ⊢ (fun r => p (min r R)) =ᶠ[nhds r] p
      filter_upwards [gt_mem_nhds l] with y k; /-> y : ℝ;  k : y < R  ⊢ p (min y R) = p y -/ simp [k.le]
    --> l : R < r
    · refine ((hasDerivAt_const r (p R)).congr_deriv (by simp [l.not_gt])).congr_of_eventuallyEq ?_
      --> ⊢ (fun r => p (min r R)) =ᶠ[nhds r] fun x => p R
      filter_upwards [lt_mem_nhds l] with y k; /-> y : ℝ;  k : R < y  ⊢ p (min y R) = p R -/ simp [k.le]
  --> ⊢ ∀ (x : Space), ∀ r > 0, ‖x - X‖ = r → 0 ≤ ww X R x ∧ (ww X R x = 0 → p (min r R) = 0) ∧ ww X R x * vv Z b e c ‖x - X‖ ≤ (if r < R then 1 else 0) * (-b - 2 * e * r - 4 * c * r ^ 3) + 2 * p (min r R) / r - p (min r R) ^ 2 / ww X R x
  · intro x r r0 k
    --> x : Space;  r : ℝ;  r0 : r > 0;  k : ‖x - X‖ = r
    by_cases l:r<R
    --> l : r < R
    · simp [ww,k,l,l.le,vv,p,-tsub_le_iff_right]; apply le_of_eq; field_simp; /-> ⊢ 2 * Z - r * (3 * b + r * 4 * e + r ^ 3 * 6 * c + (Z - r * b - r ^ 2 * e - r ^ 4 * c) ^ 2) = r * (-b - 2 * r * e - r ^ 3 * 4 * c) + 2 * (Z - r * b - r ^ 2 * e - r ^ 4 * c) - r * (Z - r * b - r ^ 2 * e - r ^ 4 * c) ^ 2 -/ ring
    --> l : ¬r < R
    · simp [ww,k,l,not_lt.1 l,p,h]
def tZ:Fin 7→ℝ:= ![4,4,3,3,3,1,1]
def tR:Fin 7→ℝ:= ![1933/1000,1933/1000,1933/1000,1933/1000,1933/1000,6/5,6/5]
def tb:Fin 7→ℝ:= ![11/50,11/50,89/200,89/200,89/200,89/200,89/200]
def te:Fin 7→ℝ:= ![3/50,3/50,49/100,49/100,49/100,49/100,49/100]
def tc:Fin 7→ℝ:= ![3350550660000/13961350047121,3350550660000/13961350047121,308935390000/13961350047121,308935390000/13961350047121,308935390000/13961350047121,-599/5184,-599/5184]
def tX:Fin 7→Space:= ![!₂[-1.761,-1.282,-1.934],!₂[-1.761,-1.282,1.934],!₂[2.909,0.175,2.345],!₂[-2.876,2.616,0],!₂[2.909,0.175,-2.345],!₂[0.135,1.107,0],!₂[5.128,0.256,0]]
def tD:Fin 7→Fin 7→ℝ:= ![![0,38679/10000,64993/10000,44919/10000,12273/2500,18057/5000,73187/10000],![38679/10000,0,12273/2500,44919/10000,64993/10000,18057/5000,73187/10000],![64993/10000,12273/2500,0,2681/400,46899/10000,15/4,16147/5000],![44919/10000,44919/10000,2681/400,0,2681/400,33679/10000,41723/5000],![12273/2500,64993/10000,46899/10000,2681/400,0,15/4,16147/5000],![18057/5000,18057/5000,15/4,33679/10000,15/4,0,1013/200],![73187/10000,73187/10000,16147/5000,41723/5000,16147/5000,1013/200,0]]
lemma ds (a b):tD a b≤‖tX a-tX b‖:=by
  rw [EuclideanSpace.norm_eq]; apply Real.le_sqrt_of_sq_le
  --> ⊢ tD a b ^ 2 ≤ ∑ i, ‖(tX a - tX b).ofLp i‖ ^ 2
  fin_cases a <;> fin_cases b <;> simp [tD,tX,Fin.sum_univ_three] <;> norm_num
lemma dr (a b) (h:a≠b):tR a+tR b≤tD a b:=by
  fin_cases a <;> fin_cases b <;> simp [tD,tR] at h ⊢ <;> norm_num
lemma zp (a):0<tZ a ∧ 0<tR a:=by fin_cases a <;> simp [tZ,tR]
lemma iv (r q d:ℝ) (h:0≤r) (k:r<q) (l:q<d):(d-r)⁻¹≤1/d+r/d^2+r^2/d^3+r^3/d^4+r^4/d^5+r^5/d^5/(d-q):=by
  have:0<d:=by linarith
  have:0<d-r:=by linarith
  have:0<d-q:=by linarith
  calc _=1/d+r/d^2+r^2/d^3+r^3/d^4+r^4/d^5+r^5/d^5/(d-r):=by field_simp; /-> ⊢ d ^ 5 = (d - r) * (d * (d * (d * (d + r) + r ^ 2) + r ^ 3) + r ^ 4) + r ^ 5 -/ ring
       _≤_:=by gcongr
lemma r0 (r:ℝ) (h:0≤r) (k:r<1933/1000):2*∑b,tZ b/(if b=0 then r else tD 0 b-r)≤23.038+vv (tZ 0) (tb 0) (te 0) (tc 0) r:=by
  have p:0≤-11226189725226435600000000*r^8/194919295138245548920388641 - 402066079200*r^6/13961350047121 - 679602577155326643094042…(163 characters)*r^5/593900225607892408307045…(164 characters) + 317095511902570991797393…(146 characters)*r^4/167085299245529045353527…(146 characters) - 190030266748511166434381…(120 characters)*r^3/123160042755829135055618…(120 characters) + … (the rest is mostly numbers)
lemma r1 (r:ℝ) (h:0≤r) (k:r<1933/1000):2*∑b,tZ b/(if b=1 then r else tD 1 b-r)≤23.038+vv (tZ 1) (tb 1) (te 1) (tc 1) r := …  -- left out, as it's much like another proof
lemma r2 (r:ℝ) (h:0≤r) (k:r<1933/1000):2*∑b,tZ b/(if b=2 then r else tD 2 b-r)≤23.038+vv (tZ 2) (tb 2) (te 2) (tc 2) r := …  -- left out, as it's much like another proof
lemma r3 (r:ℝ) (h:0≤r) (k:r<1933/1000):2*∑b,tZ b/(if b=3 then r else tD 3 b-r)≤23.038+vv (tZ 3) (tb 3) (te 3) (tc 3) r := …  -- left out, as it's much like another proof
lemma r4 (r:ℝ) (h:0≤r) (k:r<1933/1000):2*∑b,tZ b/(if b=4 then r else tD 4 b-r)≤23.038+vv (tZ 4) (tb 4) (te 4) (tc 4) r := …  -- left out, as it's much like another proof
lemma r5 (r:ℝ) (h:0≤r) (k:r<6/5):2*∑b,tZ b/(if b=5 then r else tD 5 b-r)≤23.038+vv (tZ 5) (tb 5) (te 5) (tc 5) r := …  -- left out, as it's much like another proof
lemma r6 (r:ℝ) (h:0≤r) (k:r<6/5):2*∑b,tZ b/(if b=6 then r else tD 6 b-r)≤23.038+vv (tZ 6) (tb 6) (te 6) (tc 6) r := …  -- left out, as it's much like another proof
lemma ra (a) (r:ℝ) (h:0≤r) (k:r<tR a):2*∑b,tZ b/(if b=a then r else tD a b-r)≤23.038+vv (tZ a) (tb a) (te a) (tc a) r:=by
  fin_cases a
  --> k : r < tR ((fun i => i) ⟨0, ⋯⟩)
  --> ⊢ (2 * ∑ b, tZ b / if b = (fun i => i) ⟨0, ⋯⟩ then r else tD ((fun i => i) ⟨0, ⋯⟩) b - r) ≤ 23.038 + vv (tZ ((fun i => i) ⟨0, ⋯⟩)) (tb ((fun i => i) ⟨0, ⋯⟩)) (te ((fun i => i) ⟨0, ⋯⟩)) (tc ((fun i => i) ⟨0, ⋯⟩)) r
  exacts [r0 r h k,r1 r h k,r2 r h k,r3 r h k,r4 r h k,r5 r h k,r6 r h k]
lemma pt (x):∑a,ww (tX a) (tR a) x≤1 ∧ 2*WW x≤23.038+∑a,ww (tX a) (tR a) x*vv (tZ a) (tb a) (te a) (tc a) ‖x-tX a‖:=by
  have W:WW x=∑a,tZ a/‖x-tX a‖:=by simp [WW,nuclei,Fin.sum_univ_seven,tZ,tX,add_assoc]
  rw [W]
  --> ⊢ ∑ a, ww (tX a) (tR a) x ≤ 1 ∧ 2 * ∑ a, tZ a / ‖x - tX a‖ ≤ …
  by_cases h:∃a,‖x-tX a‖<tR a
  --> h : ∃ a, ‖x - tX a‖ < tR a
  · obtain ⟨a,h⟩:=h
    --> a : Fin 7;  h : ‖x - tX a‖ < tR a
    have d (b):tD a b-‖x-tX a‖≤‖x-tX b‖:=by linarith [ds a b,norm_sub_le_norm_sub_add_norm_sub (tX a) x (tX b),norm_sub_rev x (tX a)]
    have z (b) (n:b≠a):ww (tX b) (tR b) x=0:=if_neg (by linarith [d b,dr a b n.symm])
    have o:ww (tX a) (tR a) x=1:=if_pos h
    refine ⟨by rw [Fintype.sum_eq_single a z,o],?_⟩
    --> ⊢ 2 * ∑ a, tZ a / ‖x - tX a‖ ≤ 23.038 + ∑ a, ww (tX a) (tR a) x * vv (tZ a) (tb a) (te a) (tc a) ‖x - tX a‖
    conv_rhs => rw [Fintype.sum_eq_single a (fun b n=>by rw [z b n,zero_mul]),o,one_mul]
    --> ⊢ 2 * ∑ a, tZ a / ‖x - tX a‖ ≤ 23.038 + vv (tZ a) (tb a) (te a) (tc a) ‖x - tX a‖
    refine le_trans (mul_le_mul_of_nonneg_left (sum_le_sum fun b _=>?_) zero_le_two) (ra a _ (norm_nonneg _) h)
    --> b : Fin 7;  x✝ : b ∈ univ
    --> ⊢ tZ b / ‖x - tX b‖ ≤ tZ b / if b = a then ‖x - tX a‖ else tD a b - ‖x - tX a‖
    split_ifs with n
    --> n : b = a  ⊢ tZ b / ‖x - tX b‖ ≤ tZ b / ‖x - tX a‖
    · rw [n]
    --> n : ¬b = a  ⊢ tZ b / ‖x - tX b‖ ≤ tZ b / (tD a b - ‖x - tX a‖)
    · exact div_le_div_of_nonneg_left (zp b).1.le (by linarith [dr a b (Ne.symm n),(zp b).2]) (d b)
  --> h : ¬∃ a, ‖x - tX a‖ < tR a
  · rw [not_exists] at h
    --> h : ∀ (x_1 : Fin 7), ¬‖x - tX x_1‖ < tR x_1
    have k:=sum_le_sum (s:=univ) fun a _=>div_le_div_of_nonneg_left (zp a).1.le (zp a).2 (not_lt.1 (h a))
    --> k : ∑ i, tZ i / ‖x - tX i‖ ≤ ∑ i, tZ i / tR i
    have:∑a,tZ a/tR a≤11:=by simp [Fin.sum_univ_seven,tZ,tR]; /-> ⊢ 4 / (1933 / 1000) + 4 / (1933 / 1000) + 3 / (1933 / 1000) + 3 / (1933 / 1000) + 3 / (1933 / 1000) + 5 / 6 + 5 / 6 ≤ 11 -/ norm_num
    simp [ww,h]; /-> ⊢ 2 * ∑ a, tZ a / ‖x - tX a‖ ≤ 23.038 -/ linarith
lemma oneb (u) (hu:Test u):(-23.038/2)*∫y,u y^2≤form₁ (fun y=> -WW y) u u:=by
  have k:=sum_le_sum (s:=univ) fun a _=>bal hu (tX a) (tR a) (tZ a) (tb a) (te a) (tc a) (by fin_cases a <;> simp [tZ,tR,tb,te,tc] <;> norm_num)
  --> k : ∑ i, ∫ (x : Space), ww (tX i) (tR i) x * vv (tZ i) (tb i) (te i) (tc i) ‖x - tX i‖ * u x ^ 2 ≤ ∑ i, ∫ (x : Space), ww (tX i) (tR i) x * gradSq u x
  have i (a):Integrable fun x=>ww (tX a) (tR a) x*vv (tZ a) (tb a) (te a) (tc a) ‖x-tX a‖*u x^2:=((wv ..).mul_rapid (hu.pow 2).rapid).integrable
  have j (a):Integrable fun x=>ww (tX a) (tR a) x*gradSq u x:=((sw ..).weight.mul_rapid hu.gradSq.rapid).integrable
  rw [←integral_finsetSum _ fun a _=>i a,←integral_finsetSum _ fun a _=>j a] at k
  --> k : ∫ (a : Space), ∑ i, ww (tX i) (tR i) a * vv (tZ i) (tb i) (te i) (tc i) ‖a - tX i‖ * u a ^ 2 ≤ ∫ (a : Space), ∑ i, ww (tX i) (tR i) a * gradSq u a
  have m:∫x,(2*(WW x*u x^2)-23.038*u x^2)≤∫x,gradSq u x:=by
    refine (integral_mono (by fun_prop) (integrable_finsetSum _ fun a _=>i a) fun x=>?_).trans (k.trans (integral_mono (integrable_finsetSum _ fun a _=>j a) hu.gradSq.integrable fun x=>?_))
    --> x : Space  ⊢ … ≤ ∑ i, ww (tX i) (tR i) x * vv (tZ i) (tb i) (te i) (tc i) ‖x - tX i‖ * u x ^ 2
    · simp only [←sum_mul]; /-> ⊢ … ≤ (∑ i, …) * u x ^ 2 -/ nlinarith [(pt x).2,sq_nonneg (u x)]
    --> x : Space  ⊢ ∑ i, ww (tX i) (tR i) x * gradSq u x ≤ gradSq u x
    · simp only [←sum_mul]; /-> ⊢ (∑ i, ww (tX i) (tR i) x) * gradSq u x ≤ gradSq u x -/ exact mul_le_of_le_one_left (by unfold gradSq; positivity) (pt x).1
  rw [integral_sub (by fun_prop) (by fun_prop),integral_const_mul,integral_const_mul] at m
  --> m : (2 * ∫ (a : Space), WW a * u a ^ 2) - 23.038 * ∫ (a : Space), u a ^ 2 ≤ ∫ (x : Space), gradSq u x
  rw [form₁_self wW.neg hu.trial]; simp only [neg_mul,integral_neg]; /-> ⊢ -23.038 / 2 * ∫ (y : Space), u y ^ 2 ≤ (∫ (x : Space), gradSq u x) / 2 + -∫ (a : Space), WW a * u a ^ 2 -/ linarith
lemma enc:quantity∈Set.Icc 0 (109.4315-0.0001):=by
  refine reg.groundValue_mem (eventually_nearGround.2 ⟨0.00001,by norm_num,fun f h e=>⟨?_,?_⟩⟩)
  --> f : (Fin 19 → Space) → ℝ;  h : SS.IsState f;  e : SS.energy f ≤ SS.groundEnergy + 1e-5
  --> ⊢ 0 ≤ mean (pairSum fun r => 1 / r) f
  · unfold mean pairSum; /-> ⊢ 0 ≤ ∫ (x : Fin 19 → Space), (∑ i, ∑ j < i, (fun r => 1 / r) ‖x i - x j‖) * f x ^ 2 -/ positivity
  --> f : (Fin 19 → Space) → ℝ;  h : SS.IsState f;  e : SS.energy f ≤ SS.groundEnergy + 1e-5
  --> ⊢ mean (pairSum fun r => 1 / r) f ≤ 109.4315 - 1e-4
  · linarith [fin h _ oneb]
end
theorem main : Facts → Claim (0.0) ∧ ¬Claim (109.4315) := fun _=>by
  --> ⊢ Claim 0.0 ∧ ¬Claim 109.4315
  unfold Claim; /-> ⊢ 0.0 ≤ quantity ∧ ¬109.4315 ≤ quantity -/ constructor <;> linarith [enc.1,enc.2]
end
```
